# Energy of the molecule BeLiH (SMILES [Li][BeH]) with one Li–Be bond stretched to about 1.3 times its length: bounds proved in Lean

## Problem

I want rigorous lower and upper bounds on the ground-state energy of the molecule BeLiH (SMILES [Li][BeH]) with one Li–Be bond stretched to about 1.3 times its length, in hartree. It has 8 electrons, whose total spin is free. The Hamiltonian is the nonrelativistic Coulomb one, with fixed point nuclei, and the energy includes their repulsion. The Lean file below gives their positions in bohr.

## Result

The exact value is between -47.2843 and 3.9395.

## The claim in Lean 4

```lean
import Mathlib

open MeasureTheory

abbrev Space := EuclideanSpace ℝ (Fin 3)

/-- `N` quantum particles: their masses, their potential energy, and a condition on their wave function. -/
structure Particles (N : ℕ) where
  mass : Fin N → ℝ
  potential : (Fin N → Space) → ℝ
  Allowed : ((Fin N → Space) → ℝ) → Prop

def Particles.IsState {N : ℕ} (S : Particles N) (ψ : (Fin N → Space) → ℝ) : Prop :=
  ContDiff ℝ (⊤ : ℕ∞) ψ ∧ HasCompactSupport ψ ∧ S.Allowed ψ ∧ ∫ x, ψ x ^ 2 = 1

noncomputable def kinetic {N : ℕ} (mass : Fin N → ℝ) (ψ : (Fin N → Space) → ℝ)
    (x : Fin N → Space) : ℝ :=
  ∑ i, ∑ k, fderiv ℝ ψ x (Pi.single i (EuclideanSpace.single k 1)) ^ 2 / (2 * mass i)

noncomputable def Particles.energy {N : ℕ} (S : Particles N) (ψ : (Fin N → Space) → ℝ) : ℝ :=
  ∫ x, (kinetic S.mass ψ x + S.potential x * ψ x ^ 2)

noncomputable def Particles.groundEnergy {N : ℕ} (S : Particles N) : ℝ :=
  sInf (S.energy '' {ψ | S.IsState ψ})

/-- The Pauli principle for electrons, of which the first `up` have spin up and the rest spin down. -/
def Pauli {N : ℕ} (up : ℕ) (ψ : (Fin N → Space) → ℝ) : Prop :=
  ∀ i j : Fin N, i ≠ j → (i.val < up ↔ j.val < up) → ∀ x, ψ (x ∘ Equiv.swap i j) = -ψ x

/-- The Coulomb energy of electrons at `x`, among nuclei given as (charge, position). -/
noncomputable def coulomb {N : ℕ} (nuclei : List (ℝ × Space)) (x : Fin N → Space) : ℝ :=
  ∑ i, ((∑ j ∈ Finset.Iio i, 1 / ‖x i - x j‖) - (nuclei.map fun n => n.1 / ‖x i - n.2‖).sum)

/-- The Coulomb repulsion of the nuclei, with each pair counted once. -/
noncomputable def nuclearRepulsion : List (ℝ × Space) → ℝ
  | [] => 0
  | n :: rest => (rest.map fun m => n.1 * m.1 / ‖n.2 - m.2‖).sum + nuclearRepulsion rest

/-- `N` electrons, `up` of them with spin up, among fixed nuclei. -/
noncomputable def molecule (N up : ℕ) (nuclei : List (ℝ × Space)) : Particles N where
  mass _ := 1
  potential x := coulomb nuclei x + nuclearRepulsion nuclei
  Allowed := Pauli up

/-- The same particles, with a further condition on their wave function. -/
def Particles.restrict {N : ℕ} (S : Particles N) (P : ((Fin N → Space) → ℝ) → Prop) : Particles N :=
  { S with Allowed := fun ψ => S.Allowed ψ ∧ P ψ }

/-- The same particles, with `V` added to their potential energy. -/
def Particles.perturb {N : ℕ} (S : Particles N) (V : (Fin N → Space) → ℝ) : Particles N :=
  { S with potential := fun x => S.potential x + V x }

/-- The energy levels, by the min-max principle. They are counted from 0, with multiplicity. -/
noncomputable def Particles.level {N : ℕ} (S : Particles N) (k : ℕ) : ℝ :=
  sInf {E | ∃ ψ : Fin (k + 1) → (Fin N → Space) → ℝ, ∀ c : Fin (k + 1) → ℝ, ∑ a, c a ^ 2 = 1 →
    S.IsState (∑ a, c a • ψ a) ∧ S.energy (∑ a, c a • ψ a) ≤ E}

noncomputable def mean {N : ℕ} (f ψ : (Fin N → Space) → ℝ) : ℝ :=
  ∫ x, f x * ψ x ^ 2

/-- The value of `A` in the ground state, or its least value if there are several: the lower limit of
`A ψ` as the energy of `ψ` tends to the lowest. -/
noncomputable def Particles.groundValue {N : ℕ} (S : Particles N) (A : ((Fin N → Space) → ℝ) → ℝ) : ℝ :=
  sSup {a | ∃ ε > 0, ∀ ψ, S.IsState ψ → S.energy ψ ≤ S.groundEnergy + ε → a ≤ A ψ}

noncomputable def nuclei : List (ℝ × Space) :=
  [(3, !₂[0, 0, 4.021]), (4, !₂[0, 0, -1.899]), (1, !₂[0, 0, -4.465])]

noncomputable def quantity : ℝ :=
  (molecule 8 4 nuclei).groundEnergy

def Claim (bound : ℝ) : Prop :=
  bound ≤ quantity
```

## Numerical facts

These assertions were checked in ball arithmetic. The proof assumes them, as the proposition `Facts` about exact real numbers, with their definitions in the namespace `Numerics`. A body of `...` stands for an array in the certificate.

```python
@table(1002)
def t(i:Nat)->Real:
    return i/400+(i/600)**4+(i/900)**40
def P(a:Real,b:Real,r:Real)->Real:
    return 1+a*r+b*r**4
def H(z:Real,a:Real,b:Real,l:Real,u:Real)->Real:
    return z*((a+4*b*u**3)/(2*P(a,b,l)**2)+(a+b*u**3)/P(a,b,l))
def g(r:Real)->Real:
    return sqrt(0.4617/(0.4617**2+r**2))
@table(1001)
def W(i:Nat)->Real:
    return 4.2963*(g(t(i+1)) if i<1000 else 0)-g(t(i))**2/2
@table(1001)
def f0(i:Nat)->Real:
    return 4/P(0.2443,0.2644,t(i))
@table(1001)
def h0(i:Nat)->Real:
    return H(4,0.2443,0.2644,t(i),t(i+1)) if i<1000 else 4*(3/t(i))
@table(1001)
def f1(i:Nat)->Real:
    return 3/P(0.039,0.1321,t(i))
@table(1001)
def h1(i:Nat)->Real:
    return H(3,0.039,0.1321,t(i),t(i+1)) if i<1000 else 3*(3/t(i))
@table(1001)
def f2(i:Nat)->Real:
    return 1/P(1.5537,20.0855,t(i))
@table(1001)
def h2(i:Nat)->Real:
    return H(1,1.5537,20.0855,t(i),t(i+1)) if i<1000 else 1*(3/t(i))
assert all((j<1000 and (t(j+1)+5.92<t(i) or (i<1000 and t(i+1)+t(j+1)<5.92))) or all((k<1000 and (t(k+1)+2.566<t(i) or (i<1000 and t(i+1)+t(k+1)<2.566))) or -5.2493<=W(i)-h0(i)-h1(j)-h2(k)-(f0(i)+f1(j)+f2(k))**2/2 for k in range(1001)) for i in range(1001) for j in range(1001))
```

## Proof

Comments that start with `-->` or `/->` are Lean's own output: what is new in the first goal and its hypotheses before the next tactic, apart from very long entries. In them, … is a subterm that hasn't changed since that goal or hypothesis was last shown.

```lean
noncomputable section
open Numerics Filter Topology
abbrev X := Fin 8 → Space
instance : (volume : Measure X).IsAddHaarMeasure := Measure.pi.isAddHaarMeasure _
abbrev M := molecule 8 4 nuclei
def ee (i:Fin 8) (k:Fin 3) : X := Pi.single i (EuclideanSpace.single k 1)
section
variable {ψ:X→ℝ} (h:M.IsState ψ)
include h
lemma c2 : HasCompactSupport fun x=>ψ x^2 := h.2.1.comp_left (g:=fun x:ℝ=>x^2) (by simp)
lemma i2 {f:X→ℝ} (c:Continuous f) : Integrable fun x=>f x*ψ x^2 :=
 (c.mul (h.1.continuous.pow 2)).integrable_of_hasCompactSupport (c2 h).mul_left
lemma cd (v:X) : Continuous fun x=>fderiv ℝ ψ x v := (h.1.continuous_fderiv (by simp)).clm_apply continuous_const
lemma id2 (v:X) : Integrable fun x=>fderiv ℝ ψ x v^2/(2*1) :=
 ((show Continuous ((fun x:ℝ=>x^2)∘fun x=>fderiv ℝ ψ x v) from (cd h v).pow 2).integrable_of_hasCompactSupport ((h.2.1.fderiv_apply ℝ v).comp_left (g:=fun x:ℝ=>x^2) (by simp))).div_const _
lemma ik : Integrable (kinetic M.mass ψ) :=
 integrable_finset_sum _ fun i _=>integrable_finset_sum _ fun k _=>id2 h _
lemma ibp (v:X) (f d:X→ℝ) (c:Continuous f) (c':Continuous d) (D:∀x,HasLineDerivAt ℝ f (d x) x v) :
 ∫x,(d x-f x^2)/2*ψ x^2 ≤ ∫x,fderiv ℝ ψ x v^2/(2*1) := by
 have a : Integrable fun x=>f x*(2*ψ x*fderiv ℝ ψ x v) :=
  (c.mul ((continuous_const.mul h.1.continuous).mul (cd h v))).integrable_of_hasCompactSupport (h.2.1.fderiv_apply ℝ v).mul_left.mul_left
 have b := integral_bilinear_hasLineDerivAt_right_eq_neg_left_of_integrable (μ:=volume) (B:=ContinuousLinearMap.mul ℝ ℝ) (f:=f) (f':=d) (g:=fun x=>ψ x^2) (g':=fun x=>2*ψ x*fderiv ℝ ψ x v) (v:=v) (i2 h c') a (i2 h c) (fun x _=>D x) (fun x _=>by
  --> x : X;  x✝ : x ∈ tsupport f  ⊢ HasLineDerivAt ℝ (fun x => ψ x ^ 2) (2 * ψ x * (fderiv ℝ ψ x) v) x v
  simpa [HasLineDerivAt] using HasDerivAt.fun_pow ((h.1.differentiable (by simp) x).hasFDerivAt.hasLineDerivAt v) 2)
 --> b : ∫ (x : X), ((ContinuousLinearMap.mul ℝ ℝ) (f x)) (2 * ψ x * (fderiv ℝ ψ x) v) = -∫ (x : X), ((ContinuousLinearMap.mul ℝ ℝ) (d x)) (ψ x ^ 2)
 have e := integral_mono (i2 h (f:=fun x=>(d x-f x^2)/2) (by fun_prop)) ((id2 h v).fun_add ((a.fun_add (i2 h c')).div_const 2)) (fun x=>by dsimp only; /-> x : X  ⊢ (d x - f x ^ 2) / 2 * ψ x ^ 2 ≤ (fderiv ℝ ψ x) v ^ 2 / (2 * 1) + (f x * (2 * ψ x * (fderiv ℝ ψ x) v) + d x * ψ x ^ 2) / 2 -/ nlinarith [sq_nonneg (fderiv ℝ ψ x v+f x*ψ x)])
 --> e : ∫ (x : X), (d x - f x ^ 2) / 2 * ψ x ^ 2 ≤ ∫ (x : X), (fderiv ℝ ψ x) v ^ 2 / (2 * 1) + (f x * (2 * ψ x * (fderiv ℝ ψ x) v) + d x * ψ x ^ 2) / 2
 rw [integral_add (id2 h v) ((a.fun_add (i2 h c')).div_const 2),integral_div 2,integral_add a (i2 h c')] at e
 --> e : … ≤ (∫ (a : X), (fderiv ℝ ψ a) v ^ 2 / (2 * 1)) + ((∫ (a : X), f a * (2 * ψ a * (fderiv ℝ ψ a) v)) + ∫ (a : X), d a * ψ a ^ 2) / 2
 simp only [ContinuousLinearMap.mul_apply'] at b
 --> b : ∫ (x : X), f x * (2 * ψ x * (fderiv ℝ ψ x) v) = -∫ (x : X), d x * ψ x ^ 2
 linarith
lemma ic (i:Fin 8) (c:Space) : Integrable fun x:X=>1/‖x i-c‖*ψ x^2 := by
 have l : LocallyIntegrable (fun y:Space=>1/‖y‖) := locallyIntegrable_of_norm_le_rpow (C:=1) (α:=1) (by simp) (by simp) (by simp [Real.rpow_neg_one]) (Measurable.aestronglyMeasurable (by fun_prop))
 let K (j:Fin 8) := (fun x:X=>x j-c) '' tsupport ψ
 have k j : IsCompact (K j) := IsCompact.image h.2.1 (by fun_prop)
 have q j : IsFiniteMeasure (volume.restrict (K j)) := isFiniteMeasure_restrict.2 (k j).measure_ne_top
 have a := integrable_comp_eval (μ:=fun j=>volume.restrict (K j)) (i:=i) (l.integrableOn_isCompact (k i))
 --> a : Integrable (fun x => 1 / ‖x i‖) (Measure.pi fun j => volume.restrict (K j))
 rw [←Measure.restrict_pi_pi] at a
 --> a : Integrable (fun x => 1 / ‖x i‖) ((Measure.pi fun j => volume).restrict (Set.univ.pi fun i => K i))
 have b : Integrable ((Set.univ.pi K).indicator fun x:X=>1/‖x i‖) := IntegrableOn.integrable_indicator a (isCompact_univ_pi k).measurableSet
 have w : Continuous fun x=>ψ x^2 := h.1.continuous.pow 2
 obtain ⟨C,hC⟩ := (c2 h).exists_bound_of_continuous w
 --> C : ℝ;  hC : ∀ (x : X), ‖ψ x ^ 2‖ ≤ C
 refine ((b.comp_sub_right (fun _=>c)).mul_bdd w.aestronglyMeasurable (.of_forall hC)).congr (.of_forall fun x=>?_)
 --> x : Fin 8 → Space
 --> ⊢ (fun x => (Set.univ.pi K).indicator (fun x => 1 / ‖x i‖) (x - fun x => c) * ψ x ^ 2) x = (fun x => 1 / ‖x i - c‖ * ψ x ^ 2) x
 by_cases z:ψ x=0
 --> z : ψ x = 0
 · simp [z]
 --> z : ¬ψ x = 0
 dsimp only
 --> ⊢ (Set.univ.pi K).indicator (fun x => 1 / ‖x i‖) (x - fun x => c) * ψ x ^ 2 = 1 / ‖x i - c‖ * ψ x ^ 2
 rw [Set.indicator_of_mem]
 --> ⊢ 1 / ‖(x - fun x => c) i‖ * ψ x ^ 2 = 1 / ‖x i - c‖ * ψ x ^ 2
 · rfl
 --> ⊢ (x - fun x => c) ∈ Set.univ.pi K
 exact fun j _=>⟨x,subset_tsupport _ z,rfl⟩
end
def ro (n:ℕ) (c y:Space) := √(‖y-c‖^2+1/(n+1))
lemma rp (n c y) : 0<ro n c y := by unfold ro; /-> ⊢ 0 < √(‖y - c‖ ^ 2 + 1 / (↑n + 1)) -/ positivity
lemma rs (n c y) : ro n c y^2=‖y-c‖^2+1/(n+1) := Real.sq_sqrt (by positivity)
lemma rg (n c y) : ‖y-c‖≤ro n c y := Real.le_sqrt_of_sq_le (le_add_of_nonneg_right (by positivity))
@[fun_prop] lemma rc (n c) : Continuous (ro n c) := by unfold ro; /-> ⊢ Continuous fun y => √(‖y - c‖ ^ 2 + 1 / (↑n + 1)) -/ fun_prop
lemma tri (n c d y) : ro n c y≤ro n d y+‖c-d‖ ∧ ‖c-d‖≤ro n c y+ro n d y := by
 have a := dist_triangle_right y c d
 --> a : dist y c ≤ dist y d + dist c d
 have b := dist_triangle_left c d y
 --> b : dist c d ≤ dist y c + dist y d
 simp only [dist_eq_norm] at a b
 --> a : ‖y - c‖ ≤ ‖y - d‖ + ‖c - d‖;  b : ‖c - d‖ ≤ ‖y - c‖ + ‖y - d‖
 refine ⟨?_,by linarith [rg n c y,rg n d y]⟩
 --> ⊢ ro n c y ≤ ro n d y + ‖c - d‖
 apply le_of_sq_le_sq _ (add_nonneg (rp ..).le (norm_nonneg _))
 --> ⊢ ro n c y ^ 2 ≤ (ro n d y + ‖c - d‖) ^ 2
 nlinarith [rs n c y,rs n d y,pow_le_pow_left₀ (norm_nonneg _) a 2,mul_le_mul_of_nonneg_left (rg n d y) (norm_nonneg (c-d))]
lemma ns (y:Space) : ‖y‖^2=∑k,y k^2 := by simp [EuclideanSpace.norm_sq_eq]
structure A where
 (z a b:ℝ)
 c:Space
 p:0<z∧0<a∧0<b
def ff (u:A) (r:ℝ) := u.z/(P u.a u.b r*r)
def qq (u:A) (r:ℝ) := u.z*(1+2*u.a*r+5*u.b*r^4)/(P u.a u.b r^2*r^3)
def F (n:ℕ) (u:A) (y:Space) (k:Fin 3) := ff u (ro n u.c y)*(y-u.c) k
def D (n:ℕ) (u:A) (y:Space) (k:Fin 3) := ff u (ro n u.c y)-qq u (ro n u.c y)*(y-u.c) k^2
@[fun_prop] lemma Fc (n u k i) : Continuous fun x:X=>F n u (x i) k := by
 obtain ⟨_,_,_⟩:=u.p
 --> left✝¹ : 0 < u.z;  left✝ : 0 < u.a;  right✝ : 0 < u.b
 unfold F ff P
 --> ⊢ Continuous fun x => u.z / ((1 + u.a * ro n u.c (x i) + u.b * ro n u.c (x i) ^ 4) * ro n u.c (x i)) * (x i - u.c).ofLp k
 fun_prop (disch:=intro x; have:=rp n u.c (x i); /-> x : X;  this : 0 < ro n u.c (x i)  ⊢ (1 + u.a * ro n u.c (x i) + u.b * ro n u.c (x i) ^ 4) * ro n u.c (x i) ≠ 0 -/ positivity)
@[fun_prop] lemma Dc (n u k i) : Continuous fun x:X=>D n u (x i) k := by
 obtain ⟨_,_,_⟩:=u.p
 --> left✝¹ : 0 < u.z;  left✝ : 0 < u.a;  right✝ : 0 < u.b
 unfold D ff qq P
 --> ⊢ Continuous fun x => u.z / ((1 + u.a * ro n u.c (x i) + u.b * ro n u.c (x i) ^ 4) * ro n u.c (x i)) - u.z * (1 + 2 * u.a * ro n u.c (x i) + 5 * u.b * ro n u.c (x i) ^ 4) / ((1 + u.a * ro n u.c (x i) + u.b * ro n u.c (x i) ^ 4) ^ 2 * ro n u.c (x i) ^ 3) * (x i - u.c).ofLp k ^ 2
 fun_prop (disch:=intro x; have:=rp n u.c (x i); positivity)
lemma FD (n u i k) (x:X) : HasLineDerivAt ℝ (fun x:X=>F n u (x i) k) (D n u (x i) k) x (ee i k) := by
 obtain ⟨_,_,_⟩:=u.p
 --> left✝¹ : 0 < u.z;  left✝ : 0 < u.a;  right✝ : 0 < u.b
 have p:=rp n u.c (x i)
 --> p : 0 < ro n u.c (x i)
 have I:=hasDerivAt_id' (0:ℝ)
 --> I : HasDerivAt (fun x => x) 1 0
 have e (t:ℝ) : ‖(x+t•ee i k) i-u.c‖^2=‖x i-u.c‖^2+t*(t+2*(x i-u.c) k) := by
  rw [ns,ns]; /-> ⊢ ∑ k_1, ((x + t • ee i k) i - u.c).ofLp k_1 ^ 2 = ∑ k, (x i - u.c).ofLp k ^ 2 + t * (t + 2 * (x i - u.c).ofLp k) -/ fin_cases k <;> simp [ee,Fin.sum_univ_three] <;> ring
 have r : HasDerivAt (fun t:ℝ=>ro n u.c ((x+t•ee i k) i)) ((x i-u.c) k/ro n u.c (x i)) 0 := by
  simp only [ro,e]
  --> ⊢ HasDerivAt (fun t => √(‖x i - u.c‖ ^ 2 + t * (t + 2 * (x i - u.c).ofLp k) + 1 / (↑n + 1))) ((x i - u.c).ofLp k / √(‖x i - u.c‖ ^ 2 + 1 / (↑n + 1))) 0
  refine ((((I.fun_mul (I.add_const _)).const_add _).add_const _).sqrt (by simp only [zero_mul];positivity)).congr_deriv ?_
  --> ⊢ (1 * (0 + 2 * (x i - u.c).ofLp k) + 0 * 1) / (2 * √(‖x i - u.c‖ ^ 2 + 0 * (0 + 2 * (x i - u.c).ofLp k) + 1 / (↑n + 1))) = (x i - u.c).ofLp k / √(‖x i - u.c‖ ^ 2 + 1 / (↑n + 1))
  simp [mul_div_mul_left]
 have l : HasDerivAt (fun t:ℝ=>((x+t•ee i k) i-u.c) k) 1 0 := by simp [ee]; /-> ⊢ HasDerivAt (HAdd.hAdd ((x i).ofLp k)) 1 0 -/ exact I.const_add _
 refine (((hasDerivAt_const _ u.z).fun_div ((((r.const_mul u.a).const_add 1).fun_add ((r.fun_pow 4).const_mul u.b)).fun_mul r) (by simp only [zero_smul,add_zero];positivity)).fun_mul l).congr_deriv ?_
 simp only [zero_smul,add_zero,D,ff,qq,P]
 norm_num
 field_simp
 --> ⊢ -(((x i).ofLp k - u.c.ofLp k) ^ 2 * (ro n u.c (x i) * (u.a + ro n u.c (x i) ^ 3 * u.b * 4) + (1 + u.a * ro n u.c (x i) + ro n u.c (x i) ^ 4 * u.b))) + ro n u.c (x i) ^ 2 * (1 + u.a * ro n u.c (x i) + ro n u.c (x i) ^ 4 * u.b) = ro n u.c (x i) ^ 2 * (1 + u.a * ro n u.c (x i) + ro n u.c (x i) ^ 4 * u.b) - ((x i).ofLp k - u.c.ofLp k) ^ 2 * (1 + u.a * ro n u.c (x i) * 2 + ro n u.c (x i) ^ 4 * u.b * 5)
 ring
def hh (u:A) (r:ℝ) := H u.z u.a u.b r r
lemma dv (n u y) : u.z*(1/ro n u.c y)-hh u (ro n u.c y)≤(∑k,D n u y k)/2 := by
 obtain ⟨_,_,_⟩:=u.p
 --> left✝¹ : 0 < u.z;  left✝ : 0 < u.a;  right✝ : 0 < u.b
 have p:=rp n u.c y
 --> p : 0 < ro n u.c y
 have q:=rg n u.c y
 --> q : ‖y - u.c‖ ≤ ro n u.c y
 simp only [D,Finset.sum_sub_distrib,←Finset.mul_sum,←ns]
 --> ⊢ u.z * (1 / ro n u.c y) - hh u (ro n u.c y) ≤ (∑ x, ff u (ro n u.c y) - qq u (ro n u.c y) * ‖y - u.c‖ ^ 2) / 2
 generalize ro n u.c y=r at *
 --> r : ℝ;  p : 0 < r;  q : ‖y - u.c‖ ≤ r
 --> ⊢ u.z * (1 / r) - hh u r ≤ (∑ x, ff u r - qq u r * ‖y - u.c‖ ^ 2) / 2
 calc _ = ((∑k:Fin 3,ff u r)-qq u r*r^2)/2 := by simp [ff,qq,hh,H,P];field_simp;/-> ⊢ 2 * (1 + r * u.a + r ^ 4 * u.b) ^ 2 - r * (u.a + r ^ 3 * 4 * u.b + 2 * (1 + r * u.a + r ^ 4 * u.b) * (u.a + r ^ 3 * u.b)) = (1 + r * u.a + r ^ 4 * u.b) * 3 - (1 + r * u.a * 2 + r ^ 4 * u.b * 5) -/ ring
  _ ≤ _ := by gcongr; unfold qq P; /-> ⊢ 0 ≤ u.z * (1 + 2 * u.a * r + 5 * u.b * r ^ 4) / ((1 + u.a * r + u.b * r ^ 4) ^ 2 * r ^ 3) -/ positivity
def C (i:ℕ) (r:ℝ) := t i≤r ∧ (i<1000→ r≤t (i+1))
lemma cov {r:ℝ} (p:0<r) : ∃i<1001,C i r := by
 have (n:ℕ) : ∃i≤n,t i≤r∧(i<n→ r≤t (i+1)) := by
  induction n with
  --> ⊢ ∃ i ≤ 0, t i ≤ r ∧ (i < 0 → r ≤ t (i + 1))
  | zero => exact ⟨0,le_rfl,by simpa [t] using p.le,by simp⟩
  | succ n h =>
   --> h : ∃ i ≤ n, t i ≤ r ∧ (i < n → r ≤ t (i + 1))  ⊢ ∃ i ≤ n + 1, t i ≤ r ∧ (i < n + 1 → r ≤ t (i + 1))
   by_cases q:t (n+1)≤r
   --> q : t (n + 1) ≤ r
   · exact ⟨n+1,le_rfl,q,by simp⟩
   --> q : ¬t (n + 1) ≤ r
   obtain ⟨i,a,b,c⟩:=h
   --> i : ℕ;  a : i ≤ n;  b : t i ≤ r;  c : i < n → r ≤ t (i + 1)
   exact ⟨i,by omega,b,by grind⟩
 obtain ⟨i,a,b⟩:=this 1000
 --> i : ℕ;  a : i ≤ 1000;  b : t i ≤ r ∧ (i < 1000 → r ≤ t (i + 1))
 exact ⟨i,by omega,b⟩
lemma tp (i) : 0≤t i := by unfold t;/-> ⊢ 0 ≤ ↑i / 400 + (↑i / 600) ^ 4 + (↑i / 900) ^ 40 -/ positivity
lemma hb (u:A) {i r} (c:C i r) : hh u r≤ if i<1000 then H u.z u.a u.b (t i) (t (i+1)) else u.z*(3/t i) := by
 obtain ⟨_,_,_⟩:=u.p
 --> left✝¹ : 0 < u.z;  left✝ : 0 < u.a;  right✝ : 0 < u.b
 have a:=tp i
 --> a : 0 ≤ t i
 have b:=tp (i+1)
 --> b : 0 ≤ t (i + 1)
 have d:=c.1
 --> d : t i ≤ r
 have e:=a.trans d
 --> e : 0 ≤ r
 unfold hh H P
 --> ⊢ u.z * ((u.a + 4 * u.b * r ^ 3) / (2 * (1 + u.a * r + u.b * r ^ 4) ^ 2) + (u.a + u.b * r ^ 3) / (1 + u.a * r + u.b * r ^ 4)) ≤ if i < 1000 then u.z * ((u.a + 4 * u.b * t (i + 1) ^ 3) / (2 * (1 + u.a * t i + u.b * t i ^ 4) ^ 2) + (u.a + u.b * t (i + 1) ^ 3) / (1 + u.a * t i + u.b * t i ^ 4)) else u.z * (3 / t i)
 split_ifs with q
 --> q : i < 1000
 --> ⊢ u.z * ((u.a + 4 * u.b * r ^ 3) / (2 * (1 + u.a * r + u.b * r ^ 4) ^ 2) + (u.a + u.b * r ^ 3) / (1 + u.a * r + u.b * r ^ 4)) ≤ u.z * ((u.a + 4 * u.b * t (i + 1) ^ 3) / (2 * (1 + u.a * t i + u.b * t i ^ 4) ^ 2) + (u.a + u.b * t (i + 1) ^ 3) / (1 + u.a * t i + u.b * t i ^ 4))
 · have:=c.2 q
   --> this : r ≤ t (i + 1)
   gcongr
 --> q : ¬i < 1000  ⊢ … ≤ u.z * (3 / t i)
 have : 0< i := by omega
 have w : 0<t i := by unfold t;/-> ⊢ 0 < ↑i / 400 + (↑i / 600) ^ 4 + (↑i / 900) ^ 40 -/ positivity
 have:=w.trans_le d
 --> this : 0 < r
 trans u.z*(3/r)
 --> ⊢ … ≤ u.z * (3 / r)
 · gcongr 1
   --> ⊢ (u.a + 4 * u.b * r ^ 3) / (2 * (1 + u.a * r + u.b * r ^ 4) ^ 2) + (u.a + u.b * r ^ 3) / (1 + u.a * r + u.b * r ^ 4) ≤ 3 / r
   field_simp
   --> ⊢ r * (u.a + 4 * u.b * r ^ 3 + 2 * (1 + u.a * r + u.b * r ^ 4) * (u.a + u.b * r ^ 3)) ≤ 2 * (1 + u.a * r + u.b * r ^ 4) ^ 2 * 3
   apply le_of_sub_nonneg
   --> ⊢ 0 ≤ … - r * (u.a + 4 * u.b * r ^ 3 + 2 * (1 + u.a * r + u.b * r ^ 4) * (u.a + u.b * r ^ 3))
   ring_nf
   --> ⊢ 0 ≤ 6 + u.a * r * 9 + u.a * r ^ 5 * u.b * 8 + u.a ^ 2 * r ^ 2 * 4 + r ^ 4 * u.b * 6 + r ^ 8 * u.b ^ 2 * 4
   positivity
 --> ⊢ u.z * (3 / r) ≤ u.z * (3 / t i)
 gcongr
lemma fb (n u y) {i} (c:C i (ro n u.c y)) : ‖ff u (ro n u.c y)•(y-u.c)‖≤u.z/P u.a u.b (t i) := by
 obtain ⟨_,_,_⟩:=u.p
 --> left✝¹ : 0 < u.z;  left✝ : 0 < u.a;  right✝ : 0 < u.b
 have:=tp i
 --> this : 0 ≤ t i
 have:=c.1
 --> this : t i ≤ ro n u.c y
 have:=rp n u.c y
 --> this : 0 < ro n u.c y
 unfold ff P
 --> ⊢ ‖(u.z / ((1 + u.a * ro n u.c y + u.b * ro n u.c y ^ 4) * ro n u.c y)) • (y - u.c)‖ ≤ u.z / (1 + u.a * t i + u.b * t i ^ 4)
 rw [norm_smul,Real.norm_of_nonneg (by positivity)]
 --> ⊢ u.z / … * ‖y - u.c‖ ≤ …
 grw [rg n u.c y]
 --> ⊢ … * ro n u.c y ≤ …
 rw [←div_div,div_mul_cancel₀ _ this.ne']
 --> ⊢ u.z / (1 + u.a * ro n u.c y + u.b * ro n u.c y ^ 4) ≤ u.z / (1 + u.a * t i + u.b * t i ^ 4)
 gcongr
def U:A := A.mk 4 0.2443 0.2644 !₂[0,0,-1.899] (by norm_num)
def V:A := A.mk 3 0.039 0.1321 !₂[0,0,4.021] (by norm_num)
def Z:A := A.mk 1 1.5537 20.0855 !₂[0,0,-4.465] (by norm_num)
lemma nz (a b:ℝ) : ‖(!₂[0,0,a]:Space)-!₂[0,0,b]‖=|a-b| := by simp [EuclideanSpace.norm_eq,Fin.sum_univ_three,Real.sqrt_sq_eq_abs]
lemma nr : 3.9392≤nuclearRepulsion nuclei ∧ nuclearRepulsion nuclei<3.9395 := by
 simp only [nuclearRepulsion,nuclei,List.map,nz];/-> ⊢ 3.9392 ≤ [3 * 4 / |4.021 - -1.899|, 3 * 1 / |4.021 - -4.465|].sum + ([4 * 1 / |-1.899 - -4.465|].sum + ([].sum + 0)) ∧ [3 * 4 / |4.021 - -1.899|, 3 * 1 / |4.021 - -4.465|].sum + ([4 * 1 / |-1.899 - -4.465|].sum + ([].sum + 0)) < 3.9395 -/ norm_num
def L (n y k) := (D n U y k+D n V y k+D n Z y k-(F n U y k+F n V y k+F n Z y k)^2)/2
lemma ga {a b:ℝ} (p:0≤a) (q:a≤b) : g b≤g a := by unfold g;/-> ⊢ √(0.4617 / (0.4617 ^ 2 + b ^ 2)) ≤ √(0.4617 / (0.4617 ^ 2 + a ^ 2)) -/ gcongr
lemma gp (r) : 0≤g r := Real.sqrt_nonneg _
lemma one (f:Facts) (n y) : (-5.2493)+4*(1/ro n U.c y)+3*(1/ro n V.c y)+1/ro n Z.c y≤(∑k,L n y k)+4.2963*g (ro n U.c y)-g (ro n U.c y)^2/2 := by
 obtain ⟨i,hi,a⟩:=cov (rp n U.c y)
 --> i : ℕ;  hi : i < 1001;  a : C i (ro n U.c y)
 obtain ⟨j,hj,b⟩:=cov (rp n V.c y)
 --> j : ℕ;  hj : j < 1001;  b : C j (ro n V.c y)
 obtain ⟨k,hk,c⟩:=cov (rp n Z.c y)
 --> k : ℕ;  hk : k < 1001;  c : C k (ro n Z.c y)
 have T (d j R) (b:C j (ro n d y)) (e:‖U.c-d‖=R) : ¬(j<1000∧(t (j+1)+R<t i∨i<1000∧t (i+1)+t (j+1)<R)) := by
  obtain ⟨_,_⟩:=tri n U.c d y
  --> left✝ : ro n U.c y ≤ ro n d y + ‖U.c - d‖;  right✝ : ‖U.c - d‖ ≤ ro n U.c y + ro n d y
  rintro ⟨p,q|⟨q,r⟩⟩
  --> p : j < 1000;  q : t (j + 1) + R < t i  ⊢ False
  · linarith [b.2 p,a.1]
  --> p : j < 1000;  q : i < 1000;  r : t (i + 1) + t (j + 1) < R  ⊢ False
  linarith [b.2 p,a.2 q]
 have m:=((f.1 i hi j hj).resolve_left (T _ _ _ b (by simp only [U,V,nz];norm_num)) k hk).resolve_left (T _ _ _ c (by simp only [U,Z,nz];/-> ⊢ |-1.899 - -4.465| = 2.566 -/ norm_num))
 --> m : -5.2493 ≤ W i - h0 i - h1 j - h2 k - (f0 i + f1 j + f2 k) ^ 2 / 2
 have a1 : _≤h0 i:=hb U a
 --> a1 : hh U (ro n U.c y) ≤ h0 i
 have b1 : _≤h1 j:=hb V b
 --> b1 : hh V (ro n V.c y) ≤ h1 j
 have c1 : _≤h2 k:=hb Z c
 --> c1 : hh Z (ro n Z.c y) ≤ h2 k
 have a2:=dv n U y
 --> a2 : U.z * (1 / ro n U.c y) - hh U (ro n U.c y) ≤ (∑ k, D n U y k) / 2
 have b2:=dv n V y
 --> b2 : V.z * (1 / ro n V.c y) - hh V (ro n V.c y) ≤ (∑ k, D n V y k) / 2
 have c2:=dv n Z y
 --> c2 : Z.z * (1 / ro n Z.c y) - hh Z (ro n Z.c y) ≤ (∑ k, D n Z y k) / 2
 rw [show U.z=4 from rfl] at a2
 --> a2 : 4 * (1 / ro n U.c y) - hh U (ro n U.c y) ≤ (∑ k, D n U y k) / 2
 rw [show V.z=3 from rfl] at b2
 --> b2 : 3 * (1 / ro n V.c y) - hh V (ro n V.c y) ≤ (∑ k, D n V y k) / 2
 rw [show Z.z=1 from rfl] at c2
 --> c2 : 1 * (1 / ro n Z.c y) - hh Z (ro n Z.c y) ≤ (∑ k, D n Z y k) / 2
 have s : _≤f0 i+f1 j+f2 k:=norm_add_le_of_le (norm_add_le_of_le (fb n U y a) (fb n V y b)) (fb n Z y c)
 --> s : ‖ff U (ro n U.c y) • (y - U.c) + ff V (ro n V.c y) • (y - V.c) + ff Z (ro n Z.c y) • (y - Z.c)‖ ≤ f0 i + f1 j + f2 k
 replace s:=pow_le_pow_left₀ (norm_nonneg _) s 2
 --> s : … ^ 2 ≤ (f0 i + f1 j + f2 k) ^ 2
 rw [ns] at s
 --> s : ∑ k, (… + ff Z (ro n Z.c y) • (y - Z.c)).ofLp k ^ 2 ≤ (f0 i + f1 j + f2 k) ^ 2
 change ∑k,(F n U y k+F n V y k+F n Z y k)^2≤_ at s
 --> s : ∑ k, (F n U y k + F n V y k + F n Z y k) ^ 2 ≤ (f0 i + f1 j + f2 k) ^ 2
 have w : W i≤4.2963*g (ro n U.c y)-g (ro n U.c y)^2/2 := by
  have:=pow_le_pow_left₀ (gp _) (ga (tp i) a.1) 2
  --> this : g (ro n U.c y) ^ 2 ≤ g (t i) ^ 2
  unfold W
  --> ⊢ (4.2963 * if i < 1000 then g (t (i + 1)) else 0) - g (t i) ^ 2 / 2 ≤ …
  split_ifs with q
  --> q : i < 1000
  --> ⊢ 4.2963 * g (t (i + 1)) - g (t i) ^ 2 / 2 ≤ 4.2963 * g (ro n U.c y) - g (ro n U.c y) ^ 2 / 2
  · linarith [ga (rp ..).le (a.2 q)]
  --> q : ¬i < 1000  ⊢ 4.2963 * 0 - g (t i) ^ 2 / 2 ≤ 4.2963 * g (ro n U.c y) - g (ro n U.c y) ^ 2 / 2
  linarith [gp (ro n U.c y)]
 simp only [L,Fin.sum_univ_three] at *
 --> a2 : 4 * (1 / ro n U.c y) - hh U (ro n U.c y) ≤ (D n U y 0 + D n U y 1 + D n U y 2) / 2
 --> b2 : 3 * (1 / ro n V.c y) - hh V (ro n V.c y) ≤ (D n V y 0 + D n V y 1 + D n V y 2) / 2
 --> c2 : 1 * (1 / ro n Z.c y) - hh Z (ro n Z.c y) ≤ (D n Z y 0 + D n Z y 1 + D n Z y 2) / 2
 --> s : (F n U y 0 + F n V y 0 + F n Z y 0) ^ 2 + (F n U y 1 + F n V y 1 + F n Z y 1) ^ 2 + (F n U y 2 + F n V y 2 + F n Z y 2) ^ 2 ≤ (f0 i + f1 j + f2 k) ^ 2
 --> ⊢ … ≤ (D n U y 0 + D n V y 0 + D n Z y 0 - (F n U y 0 + F n V y 0 + F n Z y 0) ^ 2) / 2 + (D n U y 1 + D n V y 1 + D n Z y 1 - (F n U y 1 + F n V y 1 + F n Z y 1) ^ 2) / 2 + (D n U y 2 + D n V y 2 + D n Z y 2 - (F n U y 2 + F n V y 2 + F n Z y 2) ^ 2) / 2 + 4.2963 * g (ro n U.c y) - g (ro n U.c y) ^ 2 / 2
 linarith
lemma pair (n c) {x y:Space} (h:x≠y) : g (ro n c x)*g (ro n c y)≤1/‖x-y‖ := by
 have p:=norm_pos_iff.2 (sub_ne_zero.2 h)
 --> p : 0 < ‖x - y‖
 have a:=dist_triangle_right x y c
 --> a : dist x y ≤ dist x c + dist y c
 simp only [dist_eq_norm] at a
 --> a : ‖x - y‖ ≤ ‖x - c‖ + ‖y - c‖
 have b:=pow_le_pow_left₀ p.le (a.trans (add_le_add (rg n c x) (rg n c y))) 2
 --> b : ‖x - y‖ ^ 2 ≤ (ro n c x + ro n c y) ^ 2
 apply le_of_sq_le_sq _ (by positivity)
 --> ⊢ (g (ro n c x) * g (ro n c y)) ^ 2 ≤ (1 / ‖x - y‖) ^ 2
 rw [mul_pow,g,g,Real.sq_sqrt (by positivity),Real.sq_sqrt (by positivity),div_mul_div_comm,div_pow,div_le_div_iff₀ (by positivity) (by positivity)]
 --> ⊢ 0.4617 * 0.4617 * ‖x - y‖ ^ 2 ≤ 1 ^ 2 * ((0.4617 ^ 2 + ro n c x ^ 2) * (0.4617 ^ 2 + ro n c y ^ 2))
 nlinarith [sq_nonneg (0.4617^2-ro n c x*ro n c y)]
lemma aen (i:Fin 8) (c:Space) : ∀ᵐx:X,x i≠c := Measure.ae_eval_ne (fun _:Fin 8=>(volume:Measure Space)) i c
lemma aep (i j:Fin 8) : ∀ᵐx:X,j< i→x i≠x j := by
 by_cases q:j< i
 swap
 · simp [q]
 have:=Measure.addHaar_submodule (volume:Measure X) (LinearMap.eqLocus (LinearMap.proj i:X→ₗ[ℝ]Space) (LinearMap.proj j)) (fun e=>by
  have:=Submodule.eq_top_iff'.1 e (ee i 0)
  simp [ee,q.ne] at this)
 filter_upwards [measure_eq_zero_iff_ae_notMem.1 this] with x h _ using h
def er (n c y) := 1/‖y-c‖-1/ro n c y
def Er (n) (x:X) := ∑i,(4*er n U.c (x i)+3*er n V.c (x i)+er n Z.c (x i))
lemma pt (f:Facts) (n) (x:X) (h:∀i j,j< i→x i≠x j) : -47.2843≤(∑i,∑k,L n (x i) k)+M.potential x+Er n x := by
 have q (G:Fin 8→ℝ) : -4.2963^2/2+8*(-5.2493)≤∑i,((∑j∈Finset.Iio i,G i*G j)+(-5.2493)-4.2963*G i+G i^2/2) := by
  have:=sq_nonneg (∑i,G i-4.2963)
  --> this : 0 ≤ (∑ i, G i - 4.2963) ^ 2
  simp only [←Finset.filter_gt_eq_Iio,Finset.sum_filter,Fin.sum_univ_eight] at *
  --> this : 0 ≤ (G 0 + G 1 + G 2 + G 3 + G 4 + G 5 + G 6 + G 7 - 4.2963) ^ 2  ⊢ (long)
  simp
  linarith
 have : -4.2963^2/2+8*(-5.2493)≤(∑i,∑k,L n (x i) k)+coulomb nuclei x+Er n x := by
  refine (q fun i=>g (ro n U.c (x i))).trans ?_
  --> ⊢ ∑ i, (∑ j < i, g (ro n U.c (x i)) * g (ro n U.c (x j)) + -5.2493 - 4.2963 * g (ro n U.c (x i)) + g (ro n U.c (x i)) ^ 2 / 2) ≤ …
  rw [coulomb,Er,←Finset.sum_add_distrib,←Finset.sum_add_distrib]
  --> ⊢ … ≤ ∑ x_1, (∑ k, L n (x x_1) k + (∑ j < x_1, 1 / ‖x x_1 - x j‖ - (List.map (fun n => n.1 / ‖x x_1 - n.2‖) nuclei).sum) + (4 * er n U.c (x x_1) + 3 * er n V.c (x x_1) + er n Z.c (x x_1)))
  refine Finset.sum_le_sum fun i _=>?_
  --> i : Fin 8;  x✝ : i ∈ Finset.univ
  --> ⊢ … + g (ro n U.c (x i)) ^ 2 / 2 ≤ ∑ k, L n (x i) k + (∑ j < i, 1 / ‖x i - x j‖ - (List.map (fun n => n.1 / ‖x i - n.2‖) nuclei).sum) + (4 * er n U.c (x i) + 3 * er n V.c (x i) + er n Z.c (x i))
  have a:=Finset.sum_le_sum fun j (p:j∈Finset.Iio i)=>pair n U.c (h i j (Finset.mem_Iio.1 p))
  --> a : ∑ i_1 < i, g (ro n U.c (x i)) * g (ro n U.c (x i_1)) ≤ ∑ i_1 < i, 1 / ‖x i - x i_1‖
  have b:=one f n (x i)
  --> b : -5.2493 + 4 * (1 / ro n U.c (x i)) + 3 * (1 / ro n V.c (x i)) + 1 / ro n Z.c (x i) ≤ ∑ k, L n (x i) k + 4.2963 * g (ro n U.c (x i)) - g (ro n U.c (x i)) ^ 2 / 2
  rw [show nuclei=[(3,V.c),(4,U.c),(1,Z.c)] from rfl]
  --> ⊢ … ≤ ∑ k, L n (x i) k + (∑ j < i, 1 / ‖x i - x j‖ - (List.map (fun n => n.1 / ‖x i - n.2‖) [(3, V.c), (4, U.c), (1, Z.c)]).sum) + …
  simp only [List.map,List.sum_cons,List.sum_nil,er,div_eq_mul_inv] at a b ⊢
  --> a : ∑ i_1 < i, g (ro n U.c (x i)) * g (ro n U.c (x i_1)) ≤ ∑ x_1 < i, 1 * ‖x i - x x_1‖⁻¹
  --> b : -5.2493 + 4 * (1 * (ro n U.c (x i))⁻¹) + 3 * (1 * (ro n V.c (x i))⁻¹) + 1 * (ro n Z.c (x i))⁻¹ ≤ … - g (ro n U.c (x i)) ^ 2 * 2⁻¹
  --> ⊢ … + g (ro n U.c (x i)) ^ 2 * 2⁻¹ ≤ ∑ k, L n (x i) k + (∑ x_1 < i, 1 * ‖x i - x x_1‖⁻¹ - (3 * ‖x i - V.c‖⁻¹ + (4 * ‖x i - U.c‖⁻¹ + (1 * ‖x i - Z.c‖⁻¹ + 0)))) + (4 * (1 * ‖x i - U.c‖⁻¹ - 1 * (ro n U.c (x i))⁻¹) + 3 * (1 * ‖x i - V.c‖⁻¹ - 1 * (ro n V.c (x i))⁻¹) + (1 * ‖x i - Z.c‖⁻¹ - 1 * (ro n Z.c (x i))⁻¹))
  linarith
 change _≤_+(coulomb nuclei x+nuclearRepulsion nuclei)+_
 --> ⊢ -47.2843 ≤ ∑ i, ∑ k, L n (x i) k + (coulomb nuclei x + nuclearRepulsion nuclei) + Er n x
 linarith [nr.1]
def Nu (ψ:X→ℝ) (f:ℕ→X→ℝ) := (∀n,Integrable fun x=>f n x*ψ x^2)∧Tendsto (fun n=>∫x,f n x*ψ x^2) atTop (𝓝 0)
lemma Nu.add {ψ f g} (a:Nu ψ f) (b:Nu ψ g) : Nu ψ fun n x=>f n x+g n x := by
 simp only [Nu,add_mul,integral_add (a.1 _) (b.1 _)]
 --> ⊢ (∀ (n : ℕ), Integrable (fun x => f n x * ψ x ^ 2 + g n x * ψ x ^ 2) volume) ∧ Tendsto (fun n => ∫ (a : X), f n a * ψ a ^ 2 ∂volume + ∫ (a : X), g n a * ψ a ^ 2 ∂volume) atTop (𝓝 0)
 exact ⟨fun n=>(a.1 n).add (b.1 n),by simpa using a.2.add b.2⟩
lemma Nu.mul {ψ f} (a:Nu ψ f) (c:ℝ) : Nu ψ fun n x=>c*f n x := by
 simp only [Nu,mul_assoc,integral_const_mul]
 --> ⊢ (∀ (n : ℕ), Integrable (fun x => c * (f n x * ψ x ^ 2)) volume) ∧ Tendsto (fun n => c * ∫ (a : X), f n a * ψ a ^ 2) atTop (𝓝 0)
 exact ⟨fun n=>(a.1 n).const_mul c,by simpa using a.2.const_mul c⟩
lemma nu {ψ} (h:M.IsState ψ) (i c) : Nu ψ fun n x=>er n c (x i) := by
 have:=h.1.continuous
 --> this : Continuous ψ
 have m n : AEStronglyMeasurable (fun x:X=>er n c (x i)*ψ x^2) := Measurable.aestronglyMeasurable (by unfold er ro;/-> n : ℕ  ⊢ Measurable fun x => (1 / ‖x i - c‖ - 1 / √(‖x i - c‖ ^ 2 + 1 / (↑n + 1))) * ψ x ^ 2 -/ fun_prop)
 have b n : ∀ᵐx:X,‖er n c (x i)*ψ x^2‖≤1/‖x i-c‖*ψ x^2 := by
  filter_upwards [aen i c] with x p
  --> x : X;  p : x i ≠ c
  have a:=one_div_le_one_div_of_le (norm_pos_iff.2 (sub_ne_zero.2 p)) (rg n c _)
  --> a : 1 / ro n c (x i) ≤ 1 / ‖x i - c‖
  rw [er,Real.norm_of_nonneg (mul_nonneg (sub_nonneg.2 a) (sq_nonneg _))]
  --> ⊢ (1 / ‖x i - c‖ - 1 / ro n c (x i)) * ψ x ^ 2 ≤ 1 / ‖x i - c‖ * ψ x ^ 2
  exact mul_le_mul_of_nonneg_right (sub_le_self _ (one_div_pos.2 (rp ..)).le) (sq_nonneg _)
 refine ⟨fun n=>(ic h i c).mono' (m n) (b n),?_⟩
 --> ⊢ Tendsto (fun n => ∫ (x : X), (fun n x => er n c (x i)) n x * ψ x ^ 2) atTop (𝓝 0)
 have:=tendsto_integral_of_dominated_convergence (f:=fun _=>0) _ m (ic h i c) b (by
  --> ⊢ ∀ᵐ (a : X), Tendsto (fun n => er n c (a i) * ψ a ^ 2) atTop (𝓝 0)
  filter_upwards [aen i c] with x p
  --> x : X;  p : x i ≠ c  ⊢ Tendsto (fun n => er n c (x i) * ψ x ^ 2) atTop (𝓝 0)
  have a : Tendsto (fun n=>ro n c (x i)) atTop (𝓝 ‖x i-c‖) := by
   have z:=((tendsto_one_div_add_atTop_nhds_zero_nat (𝕜:=ℝ)).const_add (‖x i-c‖^2)).sqrt
   --> z : Tendsto (fun x_1 => √(‖x i - c‖ ^ 2 + 1 / (↑x_1 + 1))) atTop (𝓝 √(‖x i - c‖ ^ 2 + 0))
   rwa [add_zero,Real.sqrt_sq (norm_nonneg _)] at z
  simpa [er] using ((a.inv₀ (by simpa [sub_eq_zero] using p)).const_sub ‖x i-c‖⁻¹).mul_const (ψ x^2))
 --> this : Tendsto (fun n => ∫ (a : X), er n c (a i) * ψ a ^ 2 ∂volume) atTop (𝓝 (∫ (a : X), 0 ∂volume))
 simpa using this
lemma low (f:Facts) {ψ} (h:M.IsState ψ) : -47.2843≤M.energy ψ := by
 unfold Particles.energy
 --> ⊢ -47.2843 ≤ ∫ (x : Fin 8 → Space), kinetic M.mass ψ x + M.potential x * ψ x ^ 2
 by_cases I:Integrable fun x=>kinetic M.mass ψ x+M.potential x*ψ x^2
 swap
 --> I : ¬Integrable (fun x => kinetic M.mass ψ x + M.potential x * ψ x ^ 2) volume
 · rw [integral_undef I];/-> ⊢ -47.2843 ≤ 0 -/ norm_num
 --> I : Integrable (fun x => kinetic M.mass ψ x + M.potential x * ψ x ^ 2) volume
 have v:=(integrable_add_iff_integrable_right' (ik h)).1 I
 --> v : Integrable (fun x => M.potential x * ψ x ^ 2) volume
 rw [integral_add (ik h) v]
 --> ⊢ -47.2843 ≤ (∫ (a : Fin 8 → Space), kinetic M.mass ψ a) + ∫ (a : Fin 8 → Space), M.potential a * ψ a ^ 2
 have e : Nu ψ Er := by
  have a i:=(((nu h i U.c).mul 4).add ((nu h i V.c).mul 3)).add (nu h i Z.c)
  --> a : ∀ (i : Fin 8), Nu ψ fun n x => 4 * er n U.c (x i) + 3 * er n V.c (x i) + er n Z.c (x i)
  unfold Er
  --> ⊢ Nu ψ fun n x => ∑ i, (4 * er n U.c (x i) + 3 * er n V.c (x i) + er n Z.c (x i))
  simp only [Fin.sum_univ_eight]
  iterate 7 refine Nu.add ?_ (a _)
  --> ⊢ Nu ψ fun n x => 4 * er n U.c (x 0) + 3 * er n V.c (x 0) + er n Z.c (x 0)
  exact a _
 rw [←sub_nonpos]
 --> ⊢ -47.2843 - ((∫ (a : Fin 8 → Space), kinetic M.mass ψ a) + ∫ (a : Fin 8 → Space), M.potential a * ψ a ^ 2) ≤ 0
 refine ge_of_tendsto' e.2 fun n=>?_
 --> n : ℕ  ⊢ … ≤ ∫ (x : X), Er n x * ψ x ^ 2
 have l i k:=i2 h (f:=fun x=>L n (x i) k) (by unfold L;/-> i : Fin 8;  k : Fin 3  ⊢ Continuous fun x => (D n U (x i) k + D n V (x i) k + D n Z (x i) k - (F n U (x i) k + F n V (x i) k + F n Z (x i) k) ^ 2) / 2 -/ fun_prop)
 --> l : ∀ (i : Fin 8) (k : Fin 3), Integrable (fun x => L n (x i) k * ψ x ^ 2) volume
 have s:=i2 h (f:=fun x=>∑i,∑k,L n (x i) k) (by unfold L;/-> ⊢ Continuous fun x => ∑ i, ∑ k, (D n U (x i) k + D n V (x i) k + D n Z (x i) k - (F n U (x i) k + F n V (x i) k + F n Z (x i) k) ^ 2) / 2 -/ fun_prop)
 --> s : Integrable (fun x => (∑ i, ∑ k, L n (x i) k) * ψ x ^ 2) volume
 have a : ∫x,(∑i,∑k,L n (x i) k)*ψ x^2≤∫x,kinetic M.mass ψ x := by
  simp only [Finset.sum_mul,kinetic,molecule]
  --> ⊢ ∫ (x : Fin 8 → Space), ∑ x_1, ∑ i, L n (x x_1) i * ψ x ^ 2 ≤ ∫ (x : Fin 8 → Space), ∑ x_1, ∑ x_2, (fderiv ℝ ψ x) (Pi.single x_1 (EuclideanSpace.single x_2 1)) ^ 2 / (2 * 1)
  rw [integral_finset_sum _ fun i _=>integrable_finset_sum _ fun k _=>l i k,integral_finset_sum _ fun i _=>integrable_finset_sum _ fun k _=>id2 h _]
  --> ⊢ ∑ i, ∫ (a : X), ∑ i_1, L n (a i) i_1 * ψ a ^ 2 ≤ ∑ i, ∫ (a : X), ∑ i_1, (fderiv ℝ ψ a) (Pi.single i (EuclideanSpace.single i_1 1)) ^ 2 / (2 * 1)
  refine Finset.sum_le_sum fun i _=>?_
  --> i : Fin 8;  x✝ : i ∈ Finset.univ
  --> ⊢ ∫ (a : X), ∑ i_1, L n (a i) i_1 * ψ a ^ 2 ≤ ∫ (a : X), ∑ i_1, (fderiv ℝ ψ a) (Pi.single i (EuclideanSpace.single i_1 1)) ^ 2 / (2 * 1)
  rw [integral_finset_sum _ fun k _=>l i k,integral_finset_sum _ fun k _=>id2 h _]
  --> ⊢ ∑ i_1, ∫ (a : X), L n (a i) i_1 * ψ a ^ 2 ≤ ∑ i_1, ∫ (a : X), …
  exact Finset.sum_le_sum fun k _=>ibp h (ee i k) (fun x=>F n U (x i) k+F n V (x i) k+F n Z (x i) k) (fun x=>D n U (x i) k+D n V (x i) k+D n Z (x i) k) (by fun_prop) (by fun_prop) fun x=>(HasDerivAt.add (FD n U i k x) (FD n V i k x)).add (FD n Z i k x)
 have b:=integral_mono_ae (i2 h (f:=fun _=>-47.2843) continuous_const) ((s.fun_add v).fun_add (e.1 n)) (by
  --> ⊢ (fun x => -47.2843 * ψ x ^ 2) ≤ᵐ[volume] fun i => (∑ i_1, ∑ k, L n (i i_1) k) * ψ i ^ 2 + M.potential i * ψ i ^ 2 + Er n i * ψ i ^ 2
  filter_upwards [ae_all_iff.2 fun i=>ae_all_iff.2 (aep i)] with x p
  --> x : X;  p : ∀ (i i_1 : Fin 8), i_1 < i → x i ≠ x i_1
  --> ⊢ -47.2843 * ψ x ^ 2 ≤ (∑ i, ∑ k, L n (x i) k) * ψ x ^ 2 + M.potential x * ψ x ^ 2 + Er n x * ψ x ^ 2
  linarith [mul_le_mul_of_nonneg_right (pt f n x p) (sq_nonneg (ψ x))])
 --> b : ∫ (x : X), -47.2843 * ψ x ^ 2 ≤ ∫ (x : X), (∑ i, ∑ k, L n (x i) k) * ψ x ^ 2 + M.potential x * ψ x ^ 2 + Er n x * ψ x ^ 2
 rw [integral_const_mul,h.2.2.2,integral_add (s.fun_add v) (e.1 n),integral_add s v] at b
 --> b : -47.2843 * 1 ≤ ((∫ (a : X), (∑ i, ∑ k, L n (a i) k) * ψ a ^ 2) + ∫ (a : X), M.potential a * ψ a ^ 2) + ∫ (a : X), Er n a * ψ a ^ 2
 linarith
lemma ex : ∃ψ,M.IsState ψ := …  -- left out, as it's proved elsewhere
lemma up : ∃ψ,M.IsState ψ∧M.energy ψ<3.9395 := by
 obtain ⟨ψ,h⟩:=ex
 --> ψ : (Fin 8 → Space) → ℝ;  h : M.IsState ψ
 by_cases I:Integrable fun x=>kinetic M.mass ψ x+M.potential x*ψ x^2
 swap
 --> I : ¬Integrable (fun x => kinetic M.mass ψ x + M.potential x * ψ x ^ 2) volume
 · exact ⟨ψ,h,by rw [Particles.energy,integral_undef I];/-> ⊢ 0 < 3.9395 -/ norm_num⟩
 --> I : Integrable (fun x => kinetic M.mass ψ x + M.potential x * ψ x ^ 2) volume
 let R:=nuclearRepulsion nuclei
 let w (x:X):=∑i,∑j∈Finset.Iio i,1/‖x i-x j‖
 let a (x:X):=∑i,(3*(1/‖x i-V.c‖)+(4*(1/‖x i-U.c‖)+1/‖x i-Z.c‖))
 have e x : M.potential x=w x-a x+R := by
  simp [molecule,coulomb,w,a,R,nuclei,U,V,Z,div_eq_mul_inv]
 have ia:Integrable fun x=>a x*ψ x^2 := by
  simp only [a,Finset.sum_mul,add_mul,mul_assoc]
  --> ⊢ Integrable (fun x => ∑ x_1, (3 * (1 / ‖x x_1 - V.c‖ * ψ x ^ 2) + (4 * (1 / ‖x x_1 - U.c‖ * ψ x ^ 2) + 1 / ‖x x_1 - Z.c‖ * ψ x ^ 2))) volume
  exact integrable_finset_sum _ fun i _=>((ic h i _).const_mul 3).add (((ic h i _).const_mul 4).add (ic h i _))
 have ir:=i2 h (f:=fun _=>R) continuous_const
 --> ir : Integrable (fun x => R * ψ x ^ 2) volume
 have iw:Integrable fun x=>w x*ψ x^2 := (((I.sub (ik h)).add ia).sub ir).congr (.of_forall fun x=>by simp only [Pi.sub_apply,Pi.add_apply,e];/-> x : Fin 8 → Space  ⊢ kinetic M.mass ψ x + (w x - a x + R) * ψ x ^ 2 - kinetic M.mass ψ x + a x * ψ x ^ 2 - R * ψ x ^ 2 = w x * ψ x ^ 2 -/ ring)
 have ev:∀ᶠs:ℝ in 𝓝 0,s^2*(∫x,kinetic M.mass ψ x)+s*(∫x,w x*ψ x^2)+R<3.9395 := ContinuousAt.eventually_lt (by fun_prop) (by fun_prop) (by simpa using nr.2)
 obtain ⟨s,p,q⟩:=ev.exists_gt
 --> s : ℝ;  p : 0 < s
 --> q : ((s ^ 2 * ∫ (x : Fin 8 → Space), kinetic M.mass ψ x) + s * ∫ (x : X), w x * ψ x ^ 2) + R < 3.9395
 have sc (f:X→ℝ) : ∫x,s^24*f (s•x)=∫x,f x := by
  rw [integral_const_mul,Measure.integral_comp_smul,show Module.finrank ℝ X=24 by simp [Module.finrank_pi_fintype],abs_of_pos (by positivity),smul_eq_mul]
  --> ⊢ s ^ 24 * ((s ^ 24)⁻¹ * ∫ (x : X), f x) = ∫ (x : X), f x
  field_simp
 let φ (x:X):=s^12*ψ (s•x)
 refine ⟨φ,⟨contDiff_const.mul (h.1.comp (by fun_prop)),(h.2.1.comp_smul p.ne').mul_left,fun i j n m x=>?_,?_⟩,?_⟩
 --> i j : Fin 8;  n : i ≠ j;  m : ↑i < 4 ↔ ↑j < 4;  x : Fin 8 → Space  ⊢ φ (x ∘ ⇑(Equiv.swap i j)) = -φ x
 · exact (congrArg (s^12*·) (h.2.2.1 i j n m (s•x))).trans (mul_neg ..)
 --> ⊢ ∫ (x : Fin 8 → Space), φ x ^ 2 = 1
 · rw [←h.2.2.2,←sc fun x=>ψ x^2];congr 1;ext x;simp only [φ];/-> x : Fin 8 → Space  ⊢ (s ^ 12 * ψ (s • x)) ^ 2 = s ^ 24 * ψ (s • x) ^ 2 -/ ring
 --> ⊢ M.energy φ < 3.9395
 by_cases J:Integrable fun x=>kinetic M.mass φ x+M.potential x*φ x^2
 swap
 --> J : ¬Integrable (fun x => kinetic M.mass φ x + M.potential x * φ x ^ 2) volume
 · rw [Particles.energy,integral_undef J];norm_num
 --> J : Integrable (fun x => kinetic M.mass φ x + M.potential x * φ x ^ 2) volume
 have d x v : fderiv ℝ φ x v=s^13*fderiv ℝ ψ (s•x) v := by
  have:HasFDerivAt φ _ x:=((h.1.differentiable (by simp) (s•x)).hasFDerivAt.comp x ((hasFDerivAt_id (𝕜:=ℝ) x).const_smul s)).const_mul (s^12)
  --> this : HasFDerivAt φ (s ^ 12 • fderiv ℝ ψ (s • x) ∘SL (s • ContinuousLinearMap.id ℝ X)) x
  rw [this.fderiv];simp;/-> ⊢ s ^ 12 * (s * (fderiv ℝ ψ (s • x)) v) = s ^ 13 * (fderiv ℝ ψ (s • x)) v -/ ring
 have k x : kinetic M.mass φ x=(s^13)^2*kinetic M.mass ψ (s•x) := by
  simp only [kinetic,d,mul_pow,Finset.mul_sum,mul_div_assoc]
 have j1:=(ik h).const_mul (s^2)
 --> j1 : Integrable (fun x => s ^ 2 * kinetic M.mass ψ x) volume
 have j2:=iw.const_mul s
 --> j2 : Integrable (fun x => s * (w x * ψ x ^ 2)) volume
 have b:=integral_mono J ((((j1.fun_add j2).fun_add ir).comp_smul p.ne').const_mul (s^24)) (fun x=>by
  --> x : Fin 8 → Space
  --> ⊢ kinetic M.mass φ x + M.potential x * φ x ^ 2 ≤ s ^ 24 * (s ^ 2 * kinetic M.mass ψ (s • x) + s * (w (s • x) * ψ (s • x) ^ 2) + R * ψ (s • x) ^ 2)
  have:0≤a x*φ x^2:=by simp only [a];/-> ⊢ 0 ≤ (∑ i, (3 * (1 / ‖x i - V.c‖) + (4 * (1 / ‖x i - U.c‖) + 1 / ‖x i - Z.c‖))) * φ x ^ 2 -/ positivity
  have z:w x=s*w (s•x):=by
   simp only [w,Finset.mul_sum,Pi.smul_apply,←smul_sub,norm_smul,Real.norm_of_nonneg p.le,one_div,mul_inv,mul_inv_cancel_left₀ p.ne']
  simp only [k,e,z]
  --> ⊢ (s ^ 13) ^ 2 * kinetic M.mass ψ (s • x) + (s * w (s • x) - a x + R) * φ x ^ 2 ≤ …
  simp only [φ] at this ⊢
  --> this : 0 ≤ a x * (s ^ 12 * ψ (s • x)) ^ 2
  --> ⊢ … + (s * w (s • x) - a x + R) * (s ^ 12 * ψ (s • x)) ^ 2 ≤ …
  linarith)
 --> b : ∫ (x : Fin 8 → Space), kinetic M.mass φ x + M.potential x * φ x ^ 2 ≤ ∫ (x : Fin 8 → Space), s ^ 24 * (s ^ 2 * kinetic M.mass ψ (s • x) + s * (w (s • x) * ψ (s • x) ^ 2) + R * ψ (s • x) ^ 2)
 rw [sc fun x=>s^2*kinetic M.mass ψ x+s*(w x*ψ x^2)+R*ψ x^2,integral_add (j1.fun_add j2) ir,integral_add j1 j2] at b
 --> b : … ≤ ((∫ (a : Fin 8 → Space), s ^ 2 * kinetic M.mass ψ a) + ∫ (a : Fin 8 → Space), s * (w a * ψ a ^ 2)) + ∫ (a : Fin 8 → Space), R * ψ a ^ 2
 simp only [integral_const_mul,h.2.2.2,mul_one] at b
 --> b : … ≤ ((s ^ 2 * ∫ (a : Fin 8 → Space), kinetic M.mass ψ a) + s * ∫ (a : Fin 8 → Space), w a * ψ a ^ 2) + R
 exact b.trans_lt q
theorem main : Facts → Claim (-47.2843) ∧ ¬Claim (3.9395) := by
 intro f
 --> f : Facts
 obtain ⟨ψ,h,u⟩:=up
 --> ψ : (Fin 8 → Space) → ℝ;  h : M.IsState ψ;  u : M.energy ψ < 3.9395
 have l:∀e∈M.energy '' {ψ|M.IsState ψ},-47.2843≤e:=by rintro _ ⟨φ,p,rfl⟩;/-> φ : (Fin 8 → Space) → ℝ;  p : φ ∈ {ψ | M.IsState ψ}  ⊢ -47.2843 ≤ M.energy φ -/ exact low f p
 exact ⟨le_csInf ⟨_,ψ,h,rfl⟩ l,not_le.2 ((csInf_le ⟨_,l⟩ ⟨ψ,h,rfl⟩).trans_lt u)⟩
```
